# Energy of the cluster BeLiH₄⁻: bounds proved in Lean

## Problem

I want rigorous lower and upper bounds on the ground-state energy of the cluster BeLiH₄⁻, in hartree. It has 12 electrons, whose total spin is free. The Hamiltonian is the nonrelativistic Coulomb one, with fixed point nuclei, and the energy includes their repulsion. The Lean file below gives their positions in bohr.

## Result

The exact value is between -36.2649 and -24.4001. The bounds differ by 33% of the size of the lower one.

## The claim in Lean 4

```lean
import Mathlib

open MeasureTheory

abbrev Space := EuclideanSpace ℝ (Fin 3)

/-- `N` quantum particles: their masses, their potential energy, and a condition on their wave function. -/
structure Particles (N : ℕ) where
  mass : Fin N → ℝ
  potential : (Fin N → Space) → ℝ
  Allowed : ((Fin N → Space) → ℝ) → Prop

def Particles.IsState {N : ℕ} (S : Particles N) (ψ : (Fin N → Space) → ℝ) : Prop :=
  ContDiff ℝ (⊤ : ℕ∞) ψ ∧ HasCompactSupport ψ ∧ S.Allowed ψ ∧ ∫ x, ψ x ^ 2 = 1

noncomputable def kinetic {N : ℕ} (mass : Fin N → ℝ) (ψ : (Fin N → Space) → ℝ)
    (x : Fin N → Space) : ℝ :=
  ∑ i, ∑ k, fderiv ℝ ψ x (Pi.single i (EuclideanSpace.single k 1)) ^ 2 / (2 * mass i)

noncomputable def Particles.energy {N : ℕ} (S : Particles N) (ψ : (Fin N → Space) → ℝ) : ℝ :=
  ∫ x, (kinetic S.mass ψ x + S.potential x * ψ x ^ 2)

noncomputable def Particles.groundEnergy {N : ℕ} (S : Particles N) : ℝ :=
  sInf (S.energy '' {ψ | S.IsState ψ})

/-- The Pauli principle for electrons, of which the first `up` have spin up and the rest spin down. -/
def Pauli {N : ℕ} (up : ℕ) (ψ : (Fin N → Space) → ℝ) : Prop :=
  ∀ i j : Fin N, i ≠ j → (i.val < up ↔ j.val < up) → ∀ x, ψ (x ∘ Equiv.swap i j) = -ψ x

/-- The Coulomb energy of electrons at `x`, among nuclei given as (charge, position). -/
noncomputable def coulomb {N : ℕ} (nuclei : List (ℝ × Space)) (x : Fin N → Space) : ℝ :=
  ∑ i, ((∑ j ∈ Finset.Iio i, 1 / ‖x i - x j‖) - (nuclei.map fun n => n.1 / ‖x i - n.2‖).sum)

/-- The Coulomb repulsion of the nuclei, with each pair counted once. -/
noncomputable def nuclearRepulsion : List (ℝ × Space) → ℝ
  | [] => 0
  | n :: rest => (rest.map fun m => n.1 * m.1 / ‖n.2 - m.2‖).sum + nuclearRepulsion rest

/-- `N` electrons, `up` of them with spin up, among fixed nuclei. -/
noncomputable def molecule (N up : ℕ) (nuclei : List (ℝ × Space)) : Particles N where
  mass _ := 1
  potential x := coulomb nuclei x + nuclearRepulsion nuclei
  Allowed := Pauli up

/-- The same particles, with a further condition on their wave function. -/
def Particles.restrict {N : ℕ} (S : Particles N) (P : ((Fin N → Space) → ℝ) → Prop) : Particles N :=
  { S with Allowed := fun ψ => S.Allowed ψ ∧ P ψ }

/-- The same particles, with `V` added to their potential energy. -/
def Particles.perturb {N : ℕ} (S : Particles N) (V : (Fin N → Space) → ℝ) : Particles N :=
  { S with potential := fun x => S.potential x + V x }

/-- The energy levels, by the min-max principle. They are counted from 0, with multiplicity. -/
noncomputable def Particles.level {N : ℕ} (S : Particles N) (k : ℕ) : ℝ :=
  sInf {E | ∃ ψ : Fin (k + 1) → (Fin N → Space) → ℝ, ∀ c : Fin (k + 1) → ℝ, ∑ a, c a ^ 2 = 1 →
    S.IsState (∑ a, c a • ψ a) ∧ S.energy (∑ a, c a • ψ a) ≤ E}

noncomputable def mean {N : ℕ} (f ψ : (Fin N → Space) → ℝ) : ℝ :=
  ∫ x, f x * ψ x ^ 2

/-- The value of `A` in the ground state, or its least value if there are several: the lower limit of
`A ψ` as the energy of `ψ` tends to the lowest. -/
noncomputable def Particles.groundValue {N : ℕ} (S : Particles N) (A : ((Fin N → Space) → ℝ) → ℝ) : ℝ :=
  sSup {a | ∃ ε > 0, ∀ ψ, S.IsState ψ → S.energy ψ ≤ S.groundEnergy + ε → a ≤ A ψ}

noncomputable def nuclei : List (ℝ × Space) :=
  [(4, !₂[0, 0, 1.973]), (3, !₂[0, 0, -2.525]), (1, !₂[0, 0, -5.739]),
   (1, !₂[0, -2.179, 0.42]), (1, !₂[0, 0, 4.583]), (1, !₂[0, 2.179, 0.42])]

noncomputable def quantity : ℝ :=
  (molecule 12 6 nuclei).groundEnergy

def Claim (bound : ℝ) : Prop :=
  bound ≤ quantity
```

## Numerical facts

These assertions were checked in ball arithmetic. The proof assumes them, as the proposition `Facts` about exact real numbers, with their definitions in the namespace `Numerics`. A body of `...` stands for an array in the certificate.

```python
# Left out here: 82 repetitive lines, which define qm_gauss_derivative, qm_gauss_coefficient, qm_boys_down, qm_hermite_coulomb, qm_expansion, qm_product, qm_overlap, qm_slopes, qm_triple, al, zz, CC and more.

@table(800100)
def RR(j: Nat) -> Real:
    return exp(real(j)/50000)-1
def EL(j: Nat, a: Real, x: Real) -> Real:
    return exp(-a*x) if j<800000 else 1 if a==0 else 0
def ml(a: Real, b: Real, c: Real, d: Real) -> Real:
    return min(min(a*c,a*d),min(b*c,b*d))
def tl(j: Nat, n: Nat, c: Real, a: Real) -> Real:
    return min(c*EL(j,a,RR(j+1)**n),c*exp(-a*RR(j)**n))
def cl(a: Nat, j: Nat, s: Real) -> Real:
    return sum(tl(j,2,s*dd(a,k),al(k)) for k in range(8))
def rc(a: Nat, k: Nat) -> Real:
    return CC(k)*qq(a,k)/sqrt(ww(k)+vv(a,k))**3
def kc(k: Nat) -> Real:
    return CC(k)/sqrt(ww(k)+ww(k))**3
def ta(a: Nat) -> Real:
    return zz(a)**2*(4-3*th(a))/8
def yl(a: Nat, j: Nat, s: Real) -> Real:
    return sum(tl(j,2,s*(2*dd(a,k)*al(k)**2),al(k)) for k in range(8))
def ll(a: Nat, j: Nat, s: Real) -> Real:
    y=yl(a,j,s)
    return sum(tl(j,2,s*(-3*dd(a,k)*al(k)),al(k)) for k in range(8))+(min(y*RR(j)**2,y*RR(j+1)**2) if j<800000 else sum(-abs(s*(2*dd(a,k)*al(k)**2))/al(k) for k in range(8)))
def nl(a: Nat, l: Real, h: Real) -> Real:
    return zz(a)*ml(l,h,l,h)-ZZ(a)
def wl(a: Nat, j: Nat) -> Real:
    l=cl(a,j,1)
    h=-cl(a,j,-1)
    return ml(l,h,-h,-l)
def ul(a: Nat, j: Nat) -> Real:
    l=cl(a,j,1)
    h=-cl(a,j,-1)
    n=nl(a,l,h)
    return ml(l,h,ll(a,j,1),-ll(a,j,-1))+ta(a)*ml(l,h,-h,-l)+(0 if j==0 else min(n*(1/RR(j+1) if j<800000 else 0),n*(1/RR(j))))+sum(tl(j,2,rc(a,k),1/(ww(k)+vv(a,k))) for k in range(6))
def fm(t: Nat, a: Nat, j: Nat, n: Nat) -> Real:
    return (ul(a,j) if t==0 else wl(a,j)) if n==0 else min(fm(t,a,j,n-1),ul(a,j+n) if t==0 else wl(a,j+n))
@table(80001,2,6)
def BM(j: Nat, t: Nat, a: Nat) -> Real:
    return fm(t,a,10*j,9)
@table(18,2,6,80001)
def SM(l: Nat, t: Nat, a: Nat, j: Nat) -> Real:
    return BM(j,t,a) if l==0 else min(SM(l-1,t,a,j),SM(l-1,t,a,min(j+2**(l-1),80000)))
def gr(i: Nat) -> Real: ...
def bs(n: Nat, j: Nat, x: Real) -> Nat:
    return j if n==0 else bs(n-1,j+2**(n-1) if gr(j+2**(n-1))<x else j,x)
def lv(i: Nat) -> Nat: ...
def qr(t: Nat, a: Nat, j: Nat, l: Nat, x: Real, y: Real) -> Real:
    return SM(l,t,a,j) if j<=80000 and (j==0 or RR(10*j)<=x) and (80000<j+2**l or y<=RR(10*(j+2**l))) else SM(17,t,a,0)
def qu(t: Nat, a: Nat, d: Real, r: Real) -> Real:
    j=bs(17,0,d-r)
    return qr(t,a,j,lv(bs(17,0,d+r)+1-j),d-r,d+r)
def cell(t: Nat, x: Real, y: Real, z: Real, h: Real) -> Real:
    return sum(qu(t,a,sqrt((x-XX(a,0))**2+(y-XX(a,1))**2+(z-XX(a,2))**2),1.7321*h) for a in range(6))
def tg(t: Nat) -> Real:
    return -ee(0) if t==0 else -1
def sg(i: Nat) -> Real:
    return -1 if i==0 else 1
def tree(n: Nat, t: Nat, x: Real, y: Real, z: Real, h: Real) -> Nat:
    return 1 if n==0 else 0 if tg(t)<=cell(t,x,y,z,h) else tree(n-1,t,x-h/2,y-h/2,z-h/2,h/2)+tree(n-1,t,x-h/2,y-h/2,z+h/2,h/2)+tree(n-1,t,x-h/2,y+h/2,z-h/2,h/2)+tree(n-1,t,x-h/2,y+h/2,z+h/2,h/2)+tree(n-1,t,x+h/2,y-h/2,z-h/2,h/2)+tree(n-1,t,x+h/2,y-h/2,z+h/2,h/2)+tree(n-1,t,x+h/2,y+h/2,z-h/2,h/2)+tree(n-1,t,x+h/2,y+h/2,z+h/2,h/2)
def pw(a: Nat) -> Real:
    return th(a)*(3*zz(a)**5/(8*pi))
def nm(a: Nat) -> Real:
    return sum(mc(a,k)*(pi/(zz(a)+mb(a,k)/2)**3) for k in range(8))
def JJ(k: Nat) -> Real:
    return sum(qq(a,k)*(exp(-sum((XX(a,i)-XX(b,i))**2 for i in range(3))/(vv(a,k)+vv(b,k)))/sqrt(vv(a,k)+vv(b,k))**3)*qq(b,k) for a in range(6) for b in range(6))
assert all(0<al(k) for k in range(8))
assert all(0<ww(k) and 0<CC(k) and all(0<vv(a,k) for a in range(6)) for k in range(6))
assert all(0<zz(a) and 0<=th(a) and th(a)<=1 and 0<=nl(a,cl(a,0,1),-cl(a,0,-1)) and all(0<=mb(a,k) for k in range(8)) for a in range(6))
assert all(-sum(tl(j,2,-kc(k),1/(ww(k)+ww(k))) for k in range(6))*RR(j+1)<=1 for j in range(800000))
assert sum(kc(k)/(1/(ww(k)+ww(k))) for k in range(6))<=RR(800000)
assert all(0<=wl(a,j)+sum(tl(j,1,mc(a,k),mb(a,k)) for k in range(8)) for j in range(800001) for a in range(6))
assert RR(800000)<=9000000 and all(abs(XX(a,k))<=6 for a in range(6) for k in range(3))
assert all(tg(t)<=sum(SM(0,t,a,80000) for a in range(6)) for t in range(2))
assert all(tree(42,t,sg(i%2)*10000000,sg(i//2%2)*10000000,sg(i//4)*10000000,10000000)==0 for t in range(2) for i in range(8))
LB = show(NR-12*ee(0)-2*sum(pw(a)*nm(a) for a in range(6))-sum(6*kc(k)+CC(k)*JJ(k)/2 for k in range(6)))

@table(72,72)
def oS(p: Nat, q: Nat) -> Real:
    return qm_overlap(ba(p),bY(p,0),0,ba(q),bY(q,0),0)*qm_overlap(ba(p),bY(p,1),0,ba(q),bY(q,1),0)*qm_overlap(ba(p),bY(p,2),0,ba(q),bY(q,2),0)
@table(72,72)
def oK(p: Nat, q: Nat) -> Real:
    return qm_product(ba(p),bY(p,0),0,ba(q),bY(q,0),0,0)*qm_product(ba(p),bY(p,1),0,ba(q),bY(q,1),0,0)*qm_product(ba(p),bY(p,2),0,ba(q),bY(q,2),0,0)
@table(72,72,3)
def oP(p: Nat, q: Nat, k: Nat) -> Real:
    return (ba(p)*bY(p,k)+ba(q)*bY(q,k))/(ba(p)+ba(q))
def oV(p: Nat, q: Nat, a: Nat) -> Real:
    return 2*pi/(ba(p)+ba(q))*oK(p,q)*boys(0,(ba(p)+ba(q))*sum((oP(p,q,k)-XX(a,k))**2 for k in range(3)))
def oH(p: Nat, q: Nat) -> Real:
    return qm_slopes(ba(p),bY(p,0),0,ba(q),bY(q,0),0)*qm_overlap(ba(p),bY(p,1),0,ba(q),bY(q,1),0)*qm_overlap(ba(p),bY(p,2),0,ba(q),bY(q,2),0)/2+qm_overlap(ba(p),bY(p,0),0,ba(q),bY(q,0),0)*qm_slopes(ba(p),bY(p,1),0,ba(q),bY(q,1),0)*qm_overlap(ba(p),bY(p,2),0,ba(q),bY(q,2),0)/2+qm_overlap(ba(p),bY(p,0),0,ba(q),bY(q,0),0)*qm_overlap(ba(p),bY(p,1),0,ba(q),bY(q,1),0)*qm_slopes(ba(p),bY(p,2),0,ba(q),bY(q,2),0)/2-sum(ZZ(a)*oV(p,q,a) for a in range(6))
def oG(p: Nat, q: Nat, r: Nat, s: Nat) -> Real:
    a=ba(p)+ba(q)
    b=ba(r)+ba(s)
    return 2*pi**2*sqrt(pi/(a+b))/(a*b)*oK(p,q)*oK(r,s)*boys(0,a*b/(a+b)*sum((oP(p,q,k)-oP(r,s,k))**2 for k in range(3)))
@table(6,6)
def oW(i: Nat, j: Nat) -> Real:
    return sum(bC(j,p)*sum(oS(p,q)*bC(i,q) for q in range(72)) for p in range(72))-sum(oW(k,j)*oW(k,i)/oW(k,k) for k in range(i))
@table(6,72)
def oU(i: Nat, p: Nat) -> Real:
    return (bC(i,p)-sum(oW(k,i)/sqrt(oW(k,k))*oU(k,p) for k in range(i)))/sqrt(oW(i,i))
@table(72,72)
def oD(p: Nat, q: Nat) -> Real:
    return sum(oU(i,p)*oU(i,q) for i in range(6))
assert all(0<ba(p) for p in range(72))
assert all(0<oW(i,i) for i in range(6))
UB = show(NR+sum((oD(p,q)+oD(p,q))*oH(p,q) for p in range(72) for q in range(72))+sum(((oD(p,q)+oD(p,q))*(oD(r,s)+oD(r,s))-oD(p,s)*oD(q,r)-oD(p,s)*oD(q,r))*oG(p,q,r,s) for p in range(72) for q in range(72) for r in range(72) for s in range(72))/2)

assert -36.2649<=LB and UB< -24.4001
```

The certificate's arrays, by value or by size: dd: 6 × 8; gr: 132001; lv: 80003; al = [0.04, 0.076, 0.1444, 0.27436, 0.521284, 0.9904395999999998, 1.8818352399999996, 3.575486955999999]; zz = [4.023389591179902, 3.012175913125508, 1.0783510541861214, 1.220154014608276, 1.2184122094850165, 1.220154014608276]; qq: 6 × 6; vv: 6 × 6; CC: 6; ww = [1.3801251529383063, 1.708181056184641, 7.803979355939331, 46.53697414125216, 399.31842074758316, 4865.22138951244]; th: 6; mc: 6 × 8; mb: 6 × 8; ee = [0.061097306556928146]; ba: 72; bY: 72 × 3; bC: 6 × 72.

The calls to `show` printed:

```text
[-36.26487216141189237617048 +/- 1.53e-16]
[-24.40012200528972038937603 +/- 4.55e-14]
```

## Proof

Comments that start with `-->` or `/->` are Lean's own output: what is new in the first goal and its hypotheses before the next tactic, apart from very long entries. In them, … is a subterm that hasn't changed since that goal or hypothesis was last shown.

```lean
-- Left out here: 1281 repetitive declarations (Config, unit, unitOf, …, Facts).
section
section
open QM Numerics Finset
noncomputable def pos (a:ℕ):Space := !₂[XX a 0,XX a 1,XX a 2]
lemma nuc : nuclei=nucleiOf 6 ZZ XX := rfl
lemma nrep : nuclearRepulsion nuclei=NR := by rw [nuc,nuclearRepulsion_nucleiOf];rfl
lemma nsq (x:Space): ‖x‖^2=x 0^2+x 1^2+x 2^2 := by simp [EuclideanSpace.norm_sq_eq,Fin.sum_univ_three]
def Bin (j k:ℕ) (r:ℝ) := RR j≤r ∧ (k≤800000 → r≤RR k)
lemma R0 : RR 0=0 := by simp [RR]
lemma Rn (j): 0≤RR j := sub_nonneg.2 (Real.one_le_exp (by positivity))
lemma Bin.cut {j k r} (h:Bin j k r) (m): Bin j m r ∨ m≤800000 ∧ Bin m k r := by
  unfold Bin at *;/-> h : RR j ≤ r ∧ (k ≤ 800000 → r ≤ RR k)  ⊢ RR j ≤ r ∧ (m ≤ 800000 → r ≤ RR m) ∨ m ≤ 800000 ∧ RR m ≤ r ∧ (k ≤ 800000 → r ≤ RR k) -/ grind
lemma mm {a b x:ℝ} (c:ℝ) (h:a≤x) (g:x≤b): min (c*a) (c*b)≤c*x := by
  rcases le_total 0 c with k|k
  · exact min_le_of_left_le (by nlinarith)
  · exact min_le_of_right_le (by nlinarith)
lemma mlo {a b c d x y:ℝ} (h:a≤x∧x≤b) (g:c≤y∧y≤d): ml a b c d≤x*y :=
  (min_le_min (mm a g.1 g.2) (mm b g.1 g.2)).trans (by simpa only [mul_comm] using mm y h.1 h.2)
lemma tlo {j r} (h:Bin j (j+1) r) (n m:ℕ) (c a:ℕ→ℝ) (ha:∀k< m,0≤a k): ∑k∈range m,tl j n (c k) (a k)≤∑k∈range m,c k*Real.exp (-a k*r^n) := by
  refine sum_le_sum fun k hk=>?_
  --> k : ℕ;  hk : k ∈ range m  ⊢ tl j n (c k) (a k) ≤ c k * Real.exp (-a k * r ^ n)
  have z:=neg_nonpos.2 (ha k (mem_range.1 hk))
  --> z : -a k ≤ 0
  apply mm
  --> ⊢ EL j (a k) (RR (j + 1) ^ n) ≤ Real.exp (-a k * r ^ n)
  · unfold EL;split_ifs with g g0
    --> g : j < 800000  ⊢ Real.exp (-a k * RR (j + 1) ^ n) ≤ Real.exp (-a k * r ^ n)
    · exact Real.exp_le_exp.2 (mul_le_mul_of_nonpos_left (pow_le_pow_left₀ ((Rn j).trans h.1) (h.2 g) n) z)
    --> g : ¬j < 800000;  g0 : a k = 0  ⊢ ↑1 ≤ Real.exp (-a k * r ^ n)
    · simp [g0]
    --> g : ¬j < 800000;  g0 : ¬a k = 0  ⊢ ↑0 ≤ Real.exp (-a k * r ^ n)
    · simp [Real.exp_nonneg]
  --> ⊢ Real.exp (-a k * r ^ n) ≤ Real.exp (-a k * RR j ^ n)
  · exact Real.exp_le_exp.2 (mul_le_mul_of_nonpos_left (pow_le_pow_left₀ (Rn j) h.1 n) z)
noncomputable def ch (a:ℕ) (r:ℝ) := ∑k∈range 8,dd a k*Real.exp (-al k*r^2)
noncomputable def lh (a:ℕ) (r:ℝ) := ∑k∈range 8,dd a k*((2*al k^2*r^2-3*al k)*Real.exp (-al k*r^2))
noncomputable def rf (a:ℕ) (r:ℝ) := ∑k∈range 6,rc a k*Real.exp (-(1/(ww k+vv a k))*r^2)
noncomputable def uu (a:ℕ) (r:ℝ) := ch a r*lh a r-ta a*ch a r^2+(zz a*ch a r^2-ZZ a)*(1/r)+rf a r
noncomputable def ff (t a:ℕ) (r:ℝ) := if t=0 then uu a r else -ch a r^2
lemma xe {a:ℝ} (h:0<a) (x:ℝ): x*Real.exp (-a*x)≤1/a := by
  rw [neg_mul,Real.exp_neg,←div_eq_mul_inv,div_le_div_iff₀ (Real.exp_pos _) h]
  linarith [Real.add_one_le_exp (a*x)]
lemma cover {r:ℝ} (h:0≤r): ∃j<800001,Bin j (j+1) r := by
  have k (n:ℕ): Bin 0 (n+1) r → ∃j<800001,Bin j (j+1) r := by
    induction n with
    --> ⊢ Bin 0 (0 + 1) r → ∃ j < 800001, Bin j (j + 1) r
    | zero => exact fun g=>⟨0,by omega,g⟩
    --> ih : Bin 0 (n + 1) r → ∃ j < 800001, Bin j (j + 1) r
    --> ⊢ Bin 0 (n + 1 + 1) r → ∃ j < 800001, Bin j (j + 1) r
    | succ n ih => exact fun g=>(g.cut (n+1)).elim ih fun z=>⟨n+1,by omega,z.2⟩
  exact k 800000 ⟨by rwa [R0],by omega⟩
variable (F:B.Facts)
include F
lemma clo {j r} (h:Bin j (j+1) r) (a): cl a j 1≤ch a r ∧ ch a r≤ -cl a j (-1) := by
  have k (s): cl a j s≤ s*ch a r := (tlo h 2 8 _ al fun k hk=>(F.1 k hk).le).trans (by simp only [ch,mul_sum,mul_assoc,le_refl])
  constructor <;> linarith [k 1,k (-1)]
lemma llo {j r} (h:Bin j (j+1) r) (a s): ll a j s≤ s*lh a r := by
  have k c:=tlo h 2 8 c al fun k hk=>(F.1 k hk).le
  --> k : ∀ (c : ℕ → ℝ), ∑ k ∈ range 8, tl j 2 (c k) (al k) ≤ ∑ k ∈ range 8, c k * Real.exp (-al k * r ^ 2)
  have e:s*lh a r=(∑k∈range 8,s*(-3*dd a k*al k)*Real.exp (-al k*r^2))+(∑k∈range 8,s*(2*dd a k*al k^2)*Real.exp (-al k*r^2))*r^2 := by
    simp only [lh,mul_sum,sum_mul,←sum_add_distrib];/-> ⊢ ∑ i ∈ range 8, s * (dd a i * ((2 * al i ^ 2 * r ^ 2 - 3 * al i) * Real.exp (-al i * r ^ 2))) = ∑ x ∈ range 8, (s * (-3 * dd a x * al x) * Real.exp (-al x * r ^ 2) + s * (2 * dd a x * al x ^ 2) * Real.exp (-al x * r ^ 2) * r ^ 2) -/ exact sum_congr rfl fun _ _=>by ring
  rw [e];refine add_le_add (k _) ?_
  --> ⊢ (if j < 800000 then min (yl a j s * RR j ^ 2) (yl a j s * RR (j + 1) ^ 2) else ∑ k ∈ range 8, -|s * (2 * dd a k * al k ^ 2)| / al k) ≤ (∑ k ∈ range 8, s * (2 * dd a k * al k ^ 2) * Real.exp (-al k * r ^ 2)) * r ^ 2
  split_ifs with g
  --> g : j < 800000
  --> ⊢ min (yl a j s * RR j ^ 2) (yl a j s * RR (j + 1) ^ 2) ≤ (∑ k ∈ range 8, s * (2 * dd a k * al k ^ 2) * Real.exp (-al k * r ^ 2)) * r ^ 2
  · exact (mm _ (pow_le_pow_left₀ (Rn j) h.1 2) (pow_le_pow_left₀ ((Rn j).trans h.1) (h.2 g) 2)).trans (mul_le_mul_of_nonneg_right (k _) (sq_nonneg r))
  --> g : ¬j < 800000
  --> ⊢ ∑ k ∈ range 8, -|s * (2 * dd a k * al k ^ 2)| / al k ≤ (∑ k ∈ range 8, s * (2 * dd a k * al k ^ 2) * Real.exp (-al k * r ^ 2)) * r ^ 2
  · rw [sum_mul];refine sum_le_sum fun i hi=>?_
    --> i : ℕ;  hi : i ∈ range 8
    --> ⊢ -|s * (2 * dd a i * al i ^ 2)| / al i ≤ s * (2 * dd a i * al i ^ 2) * Real.exp (-al i * r ^ 2) * r ^ 2
    generalize s*(2*dd a i*al i^2)=c
    --> c : ℝ  ⊢ -|c| / al i ≤ c * Real.exp (-al i * r ^ 2) * r ^ 2
    linear_combination mul_le_mul_of_nonneg_left (xe (F.1 i (mem_range.1 hi)) (r^2)) (abs_nonneg c)+mul_le_mul_of_nonneg_right (neg_abs_le c) (show 0≤r^2*Real.exp (-al i*r^2) by positivity)
lemma wlo {j r} (h:Bin j (j+1) r) (a): wl a j≤ -ch a r^2 := by
  have c:=clo F h a
  --> c : cl a j 1 ≤ ch a r ∧ ch a r ≤ -cl a j (-1)
  exact (mlo c ⟨neg_le_neg c.2,neg_le_neg c.1⟩).trans (by linarith)
lemma ulo {j r a} (ha:a<6) (h:Bin j (j+1) r): ul a j≤uu a r := by
  have c:=clo F h a
  --> c : cl a j 1 ≤ ch a r ∧ ch a r ≤ -cl a j (-1)
  obtain ⟨z,t0,t1,n0,-⟩:=F.2.2.1 a ha
  --> z : 0 < zz a;  t0 : 0 ≤ th a;  t1 : th a ≤ 1;  n0 : 0 ≤ nl a (cl a 0 1) (-cl a 0 (-1))
  have r0:=(Rn j).trans h.1
  --> r0 : 0 ≤ r
  refine add_le_add (add_le_add ?_ ?_) (tlo h 2 6 _ _ fun k hk=>?_)
  --> ⊢ ml (cl a j 1) (-cl a j (-1)) (ll a j 1) (-ll a j (-1)) + ta a * ml (cl a j 1) (-cl a j (-1)) (- -cl a j (-1)) (-cl a j 1) ≤ ch a r * lh a r - ta a * ch a r ^ 2
  · have p:=mlo c (show ll a j 1≤lh a r∧lh a r≤ -ll a j (-1) by constructor <;> linarith [llo F h a 1,llo F h a (-1)])
    --> p : ml (cl a j 1) (-cl a j (-1)) (ll a j 1) (-ll a j (-1)) ≤ ch a r * lh a r
    have :0≤4-3*th a := by linarith
    exact (add_le_add p (mul_le_mul_of_nonneg_left (wlo F h a) (show 0≤ta a by unfold ta;positivity))).trans (by linarith)
  --> ⊢ (if j = 0 then 0 else min (nl a (cl a j 1) (-cl a j (-1)) * if j < 800000 then 1 / RR (j + 1) else 0) (nl a (cl a j 1) (-cl a j (-1)) * (1 / RR j))) ≤ (zz a * ch a r ^ 2 - ZZ a) * (1 / r)
  · have n:nl a (cl a j 1) (-cl a j (-1))≤zz a*ch a r^2-ZZ a := by unfold nl;/-> ⊢ zz a * ml (cl a j 1) (-cl a j (-1)) (cl a j 1) (-cl a j (-1)) - ZZ a ≤ zz a * ch a r ^ 2 - ZZ a -/ nlinarith [mlo c c]
    refine le_trans ?_ (mul_le_mul_of_nonneg_right n (by positivity))
    --> ⊢ … ≤ nl a (cl a j 1) (-cl a j (-1)) * (1 / r)
    by_cases g:j=0
    --> g : j = 0
    · subst g;rw [if_pos rfl];/-> h : Bin 0 (0 + 1) r;  c : cl a 0 1 ≤ ch a r ∧ ch a r ≤ -cl a 0 (-1);  n : nl a (cl a 0 1) (-cl a 0 (-1)) ≤ zz a * ch a r ^ 2 - ZZ a  ⊢ 0 ≤ nl a (cl a 0 1) (-cl a 0 (-1)) * (1 / r) -/ positivity
    --> g : ¬j = 0
    have p:0<RR j := sub_pos.2 (Real.one_lt_exp_iff.2 (by positivity))
    rw [if_neg g];refine mm _ ?_ (one_div_le_one_div_of_le p h.1)
    --> ⊢ (if j < 800000 then 1 / RR (j + 1) else 0) ≤ 1 / r
    split_ifs with g
    --> g : j < 800000  ⊢ 1 / RR (j + 1) ≤ 1 / r
    · exact one_div_le_one_div_of_le (p.trans_le h.1) (h.2 g)
    --> g : ¬j < 800000  ⊢ 0 ≤ 1 / r
    · positivity
  --> k : ℕ;  hk : k < 6  ⊢ 0 ≤ 1 / (ww k + vv a k)
  · obtain ⟨w,-,v⟩:=F.2.1 k hk;have:=v a ha;/-> w : 0 < ww k;  v : ∀ a < 6, 0 < vv a k;  this : 0 < vv a k -/ positivity
lemma flo {j r a} (ha:a<6) (t n) (h:Bin j (j+n+1) r): fm t a j n≤ff t a r := by
  have b {j} (h:Bin j (j+1) r): (if t=0 then ul a j else wl a j)≤ff t a r := by
    unfold ff;split_ifs;/-> h✝ : t = 0  ⊢ ul a j ≤ uu a r -/ exacts [ulo F ha h,wlo F h a]
  induction n with
  --> h : Bin j (j + 0 + 1) r  ⊢ fm t a j 0 ≤ ff t a r
  | zero => rw [fm,if_pos rfl];/-> ⊢ (if t = 0 then ul a j else wl a j) ≤ ff t a r -/ exact b h
  | succ n ih =>
    --> ih : Bin j (j + n + 1) r → fm t a j n ≤ ff t a r;  h : Bin j (j + (n + 1) + 1) r
    --> ⊢ fm t a j (n + 1) ≤ ff t a r
    rw [fm,if_neg (by omega)]
    --> ⊢ min (fm t a j (n + 1 - 1)) (if t = 0 then ul a (j + (n + 1)) else wl a (j + (n + 1))) ≤ ff t a r
    exact (h.cut (j+n+1)).elim (fun g=>min_le_of_left_le (ih g)) fun g=>min_le_of_right_le (b g.2)
lemma slo {r a} (ha:a<6) (t l j) (h:Bin (10*j) (10*(j+2^l)) r): SM l t a j≤ff t a r := by
  induction l generalizing j with
  --> h : Bin (10 * j) (10 * (j + 2 ^ 0)) r  ⊢ SM 0 t a j ≤ ff t a r
  | zero => rw [SM,if_pos rfl];/-> ⊢ BM j t a ≤ ff t a r -/ exact flo F ha t 9 h
  | succ n ih =>
    --> n : ℕ;  ih : ∀ (j : ℕ), Bin (10 * j) (10 * (j + 2 ^ n)) r → SM n t a j ≤ ff t a r
    --> h : Bin (10 * j) (10 * (j + 2 ^ (n + 1))) r  ⊢ SM (n + 1) t a j ≤ ff t a r
    rw [SM,if_neg (by omega),Nat.add_sub_cancel]
    --> ⊢ min (SM n t a j) (SM n t a (min (j + 2 ^ n) 80000)) ≤ ff t a r
    rcases h.cut (10*(j+2^n)) with g|⟨k,g⟩
    --> g : Bin (10 * j) (10 * (j + 2 ^ n)) r
    · exact min_le_of_left_le (ih _ g)
    --> k : 10 * (j + 2 ^ n) ≤ 800000;  g : Bin (10 * (j + 2 ^ n)) (10 * (j + 2 ^ (n + 1))) r
    · rw [min_eq_left (show j+2^n≤80000 by omega)]
      --> ⊢ min (SM n t a j) (SM n t a (j + 2 ^ n)) ≤ ff t a r
      exact min_le_of_right_le (ih _ (by convert g using 1;/-> ⊢ 10 * (j + 2 ^ n + 2 ^ n) = 10 * (j + 2 ^ (n + 1)) -/ ring))
lemma qlo {r x y a} (ha:a<6) (t l j) (h:0≤r) (g:x≤r∧r≤y): qr t a j l x y≤ff t a r := by
  unfold qr;split_ifs with k
  --> k : j ≤ 80000 ∧ (j = 0 ∨ RR (10 * j) ≤ x) ∧ (80000 < j + 2 ^ l ∨ y ≤ RR (10 * (j + 2 ^ l)))
  --> ⊢ SM l t a j ≤ ff t a r
  · refine slo F ha _ _ _ ⟨?_,fun z=>g.2.trans (k.2.2.resolve_left (by omega))⟩
    --> ⊢ RR (10 * j) ≤ r
    rcases k.2.1 with rfl|k
    --> k : 0 ≤ 80000 ∧ (0 = 0 ∨ RR (10 * 0) ≤ x) ∧ (80000 < 0 + 2 ^ l ∨ y ≤ RR (10 * (0 + 2 ^ l)))
    --> ⊢ RR (10 * 0) ≤ r
    · simpa [R0]
    --> k : RR (10 * j) ≤ x
    · exact k.trans g.1
  --> k : ¬(j ≤ 80000 ∧ (j = 0 ∨ RR (10 * j) ≤ x) ∧ (80000 < j + 2 ^ l ∨ y ≤ RR (10 * (j + 2 ^ l))))
  --> ⊢ SM 17 t a 0 ≤ ff t a r
  · exact slo F ha _ _ _ ⟨by simpa [R0],by norm_num⟩
lemma trlo (p:Space) (n t x y z h) (T:tree n t x y z h=0) (a:|p 0-x|≤h) (b:|p 1-y|≤h) (c:|p 2-z|≤h): tg t≤∑a∈range 6,ff t a ‖p-pos a‖ := by
  induction n generalizing x y z h with
  --> T : tree 0 t x y z h = 0
  | zero => rw [tree] at T;simp at T
  | succ n ih =>
    --> ih : ∀ (x y z h : ℝ), tree n t x y z h = 0 → |p.ofLp 0 - x| ≤ h → |p.ofLp 1 - y| ≤ h → |p.ofLp 2 - z| ≤ h → tg t ≤ ∑ a ∈ range 6, ff t a ‖p - pos a‖
    --> T : tree (n + 1) t x y z h = 0
    rw [tree,if_neg (by omega)] at T
    split_ifs at T with g
    --> g : tg t ≤ cell t x y z h;  T : 0 = 0
    · refine g.trans (sum_le_sum fun i hi=>qlo F (mem_range.1 hi) _ _ _ (norm_nonneg _) ?_)
      --> i : ℕ;  hi : i ∈ range 6
      --> ⊢ √((x - XX i 0) ^ 2 + (y - XX i 1) ^ 2 + (z - XX i 2) ^ 2) - 1.7321 * h ≤ ‖p - pos i‖ ∧ ‖p - pos i‖ ≤ √((x - XX i 0) ^ 2 + (y - XX i 1) ^ 2 + (z - XX i 2) ^ 2) + 1.7321 * h
      have h0:=(abs_nonneg _).trans a
      --> h0 : 0 ≤ h
      have s {u:ℝ} (k:|u|≤h):u^2≤h^2 := sq_le_sq' (abs_le.1 k).1 (abs_le.1 k).2
      have d:‖p-!₂[x,y,z]‖≤1.7321*h := by
        apply le_of_sq_le_sq _ (by positivity)
        --> ⊢ ‖p - !₂[x, y, z]‖ ^ 2 ≤ (1.7321 * h) ^ 2
        rw [nsq];change (p 0-x)^2+(p 1-y)^2+(p 2-z)^2≤_
        --> ⊢ (p.ofLp 0 - x) ^ 2 + (p.ofLp 1 - y) ^ 2 + (p.ofLp 2 - z) ^ 2 ≤ (1.7321 * h) ^ 2
        linarith [s a,s b,s c,sq_nonneg h]
      have e:√((x-XX i 0)^2+(y-XX i 1)^2+(z-XX i 2)^2)=‖!₂[x,y,z]-pos i‖ := by
        rw [←Real.sqrt_sq (norm_nonneg _),nsq];/-> ⊢ … = √((!₂[x, y, z] - pos i).ofLp 0 ^ 2 + (!₂[x, y, z] - pos i).ofLp 1 ^ 2 + (!₂[x, y, z] - pos i).ofLp 2 ^ 2) -/ rfl
      have k:=abs_norm_sub_norm_le (p-pos i) (!₂[x,y,z]-pos i)
      --> k : |‖p - pos i‖ - ‖!₂[x, y, z] - pos i‖| ≤ ‖p - pos i - (!₂[x, y, z] - pos i)‖
      rw [sub_sub_sub_cancel_right,abs_le] at k
      --> k : -‖p - !₂[x, y, z]‖ ≤ ‖p - pos i‖ - ‖!₂[x, y, z] - pos i‖ ∧ ‖p - pos i‖ - ‖!₂[x, y, z] - pos i‖ ≤ ‖p - !₂[x, y, z]‖
      rw [e];/-> ⊢ ‖!₂[x, y, z] - pos i‖ - 1.7321 * h ≤ ‖p - pos i‖ ∧ ‖p - pos i‖ ≤ ‖!₂[x, y, z] - pos i‖ + 1.7321 * h -/ constructor <;> linarith [k.1,k.2]
    --> g : ¬tg t ≤ cell t x y z h
    · have s {u v:ℝ} (k:|u-v|≤h): |u-(v-h/2)|≤h/2 ∨ |u-(v+h/2)|≤h/2 := by
        simp only [abs_le] at k ⊢
        --> k : -h ≤ u - v ∧ u - v ≤ h
        --> ⊢ -(h / 2) ≤ u - (v - h / 2) ∧ u - (v - h / 2) ≤ h / 2 ∨ -(h / 2) ≤ u - (v + h / 2) ∧ u - (v + h / 2) ≤ h / 2
        rcases le_total u v with g|g <;> [left;right] <;> constructor <;> linarith [k.1,k.2]
      simp only [Nat.add_sub_cancel] at T
      rcases s a with a|a <;> rcases s b with b|b <;> rcases s c with c|c <;> exact ih _ _ _ _ (by omega) a b c
lemma everywhere (p:Space) (t) (ht:t<2): tg t≤∑a∈range 6,ff t a ‖p-pos a‖ := by
  obtain ⟨R,O,T,-⟩:=F.2.2.2.2.2.2
  --> R : RR 800000 ≤ 9000000 ∧ ∀ a < 6, ∀ k < 3, |XX a k| ≤ 6
  --> O : ∀ t < 2, tg t ≤ ∑ a ∈ range 6, SM 0 t a 80000
  --> T : ∀ t < 2, ∀ i < 8, tree 42 t (sg (i % 2) * 10000000) (sg (i / 2 % 2) * 10000000) (sg (i / 4) * 10000000) 10000000 = 0
  by_cases h:∀k,|p k|≤20000000
  --> h : ∀ (k : Fin 3), |p.ofLp k| ≤ 20000000
  · have s (k): ∃i<2,|p k-sg i*10000000|≤10000000 := by
      have:=abs_le.1 (h k)
      --> this : -20000000 ≤ p.ofLp k ∧ p.ofLp k ≤ 20000000
      rcases le_total (p k) 0 with g|g <;> [refine ⟨0,by omega,?_⟩;refine ⟨1,by omega,?_⟩] <;> rw [abs_le] <;> constructor <;> norm_num [sg] <;> linarith [this.1,this.2]
    obtain ⟨i,_,a⟩:=s 0;obtain ⟨j,_,b⟩:=s 1;obtain ⟨k,_,c⟩:=s 2
    --> i : ℕ;  left✝² : i < 2;  a : |p.ofLp 0 - sg i * 10000000| ≤ 10000000;  j : ℕ;  left✝¹ : j < 2
    --> b : |p.ofLp 1 - sg j * 10000000| ≤ 10000000;  k : ℕ;  left✝ : k < 2
    --> c : |p.ofLp 2 - sg k * 10000000| ≤ 10000000
    obtain ⟨m,hm,rfl,rfl,rfl⟩:∃m<8,m%2=i∧m/2%2=j∧m/4=k := ⟨i+2*j+4*k,by omega⟩
    exact trlo F p _ _ _ _ _ _ (T t ht m hm) a b c
  --> h : ¬∀ (k : Fin 3), |p.ofLp k| ≤ 20000000
  · push Not at h;obtain ⟨k,h⟩:=h
    --> k : Fin 3;  h : 20000000 < |p.ofLp k|
    refine (O t ht).trans (sum_le_sum fun a ha=>slo F (mem_range.1 ha) _ _ _ ⟨R.1.trans ?_,by norm_num⟩)
    --> a : ℕ;  ha : a ∈ range 6  ⊢ 9000000 ≤ ‖p - pos a‖
    have e:pos a k=XX a k := by fin_cases k <;> rfl
    have n:|p k-pos a k|≤‖p-pos a‖ := PiLp.norm_apply_le (p-pos a) k
    rw [e] at n
    --> n : |p.ofLp k - XX a ↑k| ≤ ‖p - pos a‖
    linarith [R.2 a (mem_range.1 ha) k k.2,abs_sub_abs_le_abs_sub (p k) (XX a k)]
lemma ker {r:ℝ} (h:0<r): ∑k∈range 6,kc k*Real.exp (-(1/(ww k+ww k))*r^2)≤1/r := by
  have w (k) (hk:k<6): 0<1/(ww k+ww k) ∧ 0≤kc k := by
    obtain ⟨a,b,-⟩:=F.2.1 k hk;unfold kc;/-> a : 0 < ww k;  b : 0 < CC k  ⊢ 0 < 1 / (ww k + ww k) ∧ 0 ≤ CC k / √(ww k + ww k) ^ 3 -/ constructor <;> positivity
  obtain ⟨j,hj,b⟩:=cover h.le
  --> j : ℕ;  hj : j < 800001;  b : Bin j (j + 1) r
  by_cases g:j<800000
  --> g : j < 800000
  · have t:=tlo b 2 6 (fun k=> -kc k) _ fun k hk=>(w k hk).1.le
    --> t : ∑ k ∈ range 6, tl j 2 (-kc k) (1 / (ww k + ww k)) ≤ ∑ k ∈ range 6, -kc k * Real.exp (-(1 / (ww k + ww k)) * r ^ 2)
    have u:=(le_div_iff₀ (h.trans_le (b.2 g))).2 (F.2.2.2.1 j g)
    --> u : -∑ k ∈ range 6, tl j 2 (-kc k) (1 / (ww k + ww k)) ≤ 1 / RR (j + 1)
    simp only [neg_mul,sum_neg_distrib] at t ⊢
    --> t : … ≤ -∑ x ∈ range 6, kc x * Real.exp (-(1 / (ww x + ww x) * r ^ 2))
    --> ⊢ ∑ x ∈ range 6, kc x * Real.exp (-(1 / (ww x + ww x) * r ^ 2)) ≤ 1 / r
    linarith [one_div_le_one_div_of_le h (b.2 g)]
  --> g : ¬j < 800000
  · obtain rfl:j=800000 := by omega
    apply le_of_mul_le_mul_right _ (pow_pos h 2)
    --> ⊢ (∑ k ∈ range 6, kc k * Real.exp (-(1 / (ww k + ww k)) * r ^ 2)) * r ^ 2 ≤ 1 / r * r ^ 2
    rw [show 1/r*r^2=r by field_simp,sum_mul]
    --> ⊢ ∑ i ∈ range 6, kc i * Real.exp (-(1 / (ww i + ww i)) * r ^ 2) * r ^ 2 ≤ r
    refine le_trans (sum_le_sum fun k hk=>?_) (F.2.2.2.2.1.trans b.1)
    --> k : ℕ;  hk : k ∈ range 6
    --> ⊢ kc k * Real.exp (-(1 / (ww k + ww k)) * r ^ 2) * r ^ 2 ≤ kc k / (1 / (ww k + ww k))
    have w:=w k (mem_range.1 hk)
    --> w : 0 < 1 / (ww k + ww k) ∧ 0 ≤ kc k
    linear_combination mul_le_mul_of_nonneg_left (xe w.1 (r^2)) w.2
end
end

-- Module L
section
section
open QM Numerics Finset
noncomputable def cx (a:ℕ) (x:Space) := ch a ‖x-pos a‖
noncomputable def px (a:ℕ) (x:Space) := Real.exp (-zz a*‖x-pos a‖)*cx a x
noncomputable def vx (x:Space) := ∑a∈range 6,(rf a ‖x-pos a‖-ZZ a/‖x-pos a‖)
@[fun_prop] lemma nsm (c:Space): ContDiff ℝ (⊤:ℕ∞) fun x:Space=>‖x-c‖^2 := (contDiff_norm_sq ℝ).comp (by fun_prop)
lemma cxe (a): cx a=fun x=>∑k∈range 8,dd a k*gto (al k) (pos a) 0 x := by ext x;/-> x : Space  ⊢ cx a x = ∑ k ∈ range 8, dd a k * gto (al k) (pos a) 0 x -/ simp [cx,ch,gto]
lemma gsm (a c): ContDiff ℝ (⊤:ℕ∞) (gto a c 0) := by fun_prop
lemma csm (a): ContDiff ℝ (⊤:ℕ∞) (cx a) := by rw [cxe];/-> ⊢ ContDiff ℝ ↑⊤ fun x => ∑ k ∈ range 8, dd a k * gto (al k) (pos a) 0 x -/ exact ContDiff.sum fun _ _=>contDiff_const.mul (gsm _ _)
lemma clap (a x): lap (cx a) x=2*lh a ‖x-pos a‖ := by
  rw [cxe,lh];generalize 8=n
  --> n : ℕ
  --> ⊢ lap (fun x => ∑ k ∈ range n, dd a k * gto (al k) (pos a) 0 x) x = 2 * ∑ k ∈ range n, dd a k * ((2 * al k ^ 2 * ‖x - pos a‖ ^ 2 - 3 * al k) * Real.exp (-al k * ‖x - pos a‖ ^ 2))
  induction n with
  --> ⊢ lap (fun x => ∑ k ∈ range 0, dd a k * gto (al k) (pos a) 0 x) x = 2 * ∑ k ∈ range 0, …
  | zero => simp [lap,show ∀v:Space,pd v (fun _=>0)=fun _=>0 from fun v=>by ext;/-> v : Space  ⊢ pd v (fun x => 0) x✝ = 0 -/ simp [pd]]
  | succ n ih =>
    --> ih : lap (fun x => ∑ k ∈ range n, dd a k * gto (al k) (pos a) 0 x) x = 2 * ∑ k ∈ range n, dd a k * ((2 * al k ^ 2 * ‖x - pos a‖ ^ 2 - 3 * al k) * Real.exp (-al k * ‖x - pos a‖ ^ 2))
    --> ⊢ lap (fun x => ∑ k ∈ range (n + 1), dd a k * gto (al k) (pos a) 0 x) x = 2 * ∑ k ∈ range (n + 1), …
    simp only [sum_range_succ]
    --> ⊢ lap (fun x => ∑ k ∈ range n, dd a k * gto (al k) (pos a) 0 x + dd a n * gto (al n) (pos a) 0 x) x = 2 * (∑ k ∈ range n, … + dd a n * ((2 * al n ^ 2 * ‖x - pos a‖ ^ 2 - 3 * al n) * Real.exp (-al n * ‖x - pos a‖ ^ 2)))
    rw [Harmonic.lap_add (ContDiff.sum fun _ _=>contDiff_const.mul (gsm _ _)) (contDiff_const.mul (gsm _ _)),ih,Harmonic.lap_const_mul,lap_gto]
    --> ⊢ 2 * … + dd a n * (fun x => ∑ k, (↑(0 k) * (↑(0 k) - 1) * gto (al n) (pos a) (Function.update 0 k (0 k - 2)) x - 2 * al n * (2 * ↑(0 k) + 1) * gto (al n) (pos a) 0 x + 4 * al n ^ 2 * gto (al n) (pos a) (Function.update 0 k (0 k + 2)) x)) x = 2 * (∑ k ∈ range n, dd a k * ((2 * al k ^ 2 * ‖x - pos a‖ ^ 2 - 3 * al k) * Real.exp (-al k * ‖x - pos a‖ ^ 2)) + …)
    simp [gto,Fin.sum_univ_three,Fin.prod_univ_three,nsq];ring
lemma iex {z:ℝ} (h:0<z) (c:Space): ∫x:Space,Real.exp (-z*‖x-c‖)^2=Real.pi/z^3 := by
  have m:((0,0,0):ℕ×ℤ×ℕ)∈hydrogenShells 1 := by simp [hydrogenShells]
  have k:=hydrogenState_orthonormal h m m
  simp only [hydrogenState_zero h,←sq,mul_pow,integral_const_mul,if_true] at k
  rw [Real.sq_sqrt (by positivity)] at k
  rw [integral_sub_right_eq_self (fun x:Space=>Real.exp (-z*‖x‖)^2),eq_inv_of_mul_eq_one_right k,inv_div]
lemma tsm {n} {f:ℕ→Space→ℝ} (h:∀k<n,Trial (f k)): Trial fun x=>∑k∈range n,f k x := by
  apply Trial.sum;exact fun k hk=>h k (mem_range.1 hk)
variable (F:B.Facts)
include F
lemma ctr (a): Trial (cx a) := tsm fun k hk=>by have:=F.1 k hk;/-> this : 0 < al k  ⊢ Trial fun x => dd a k * Real.exp (-al k * ‖x - pos a‖ ^ 2) -/ fun_prop (disch:=positivity)
lemma ltr (a): Trial fun x=>lh a ‖x-pos a‖ := tsm fun k hk=>by have:=F.1 k hk;/-> this : 0 < al k  ⊢ Trial fun x => dd a k * ((2 * al k ^ 2 * ‖x - pos a‖ ^ 2 - 3 * al k) * Real.exp (-al k * ‖x - pos a‖ ^ 2)) -/ fun_prop (disch:=positivity)
lemma vw : Weight vx := by
  have:Trial fun x=>∑a∈range 6,rf a ‖x-pos a‖ := tsm fun a ha=>tsm fun k hk=>by
    --> a : ℕ;  ha : a < 6;  k : ℕ;  hk : k < 6
    --> ⊢ Trial fun x => rc a k * Real.exp (-(1 / (ww k + vv a k)) * ‖x - pos a‖ ^ 2)
    obtain ⟨w,-,v⟩:=F.2.1 k hk;have:=v a ha;fun_prop (disch:=positivity)
  unfold vx;simp only [sum_sub_distrib]
  --> ⊢ Weight fun x => ∑ x_1 ∈ range 6, rf x_1 ‖x - pos x_1‖ - ∑ x_1 ∈ range 6, ZZ x_1 / ‖x - pos x_1‖
  have k (f:Space→ℝ) (h:Trial f):Weight fun x=>f x-∑a∈range 6,ZZ a/‖x-pos a‖ := by fun_prop
  exact k _ this
lemma ptr {a} (h:a<6): Trial (px a) := by
  have:=ctr F a;have:=(F.2.2.1 a h).1;unfold px;/-> this✝ : Trial (cx a);  this : 0 < zz a  ⊢ Trial fun x => Real.exp (-zz a * ‖x - pos a‖) * cx a x -/ fun_prop (disch:=positivity)
lemma pn {a} (h:a<6): ∫x,px a x^2≤nm a := by
  obtain ⟨z,-,-,-,b⟩:=F.2.2.1 a h
  --> z : 0 < zz a;  b : ∀ k < 8, 0 ≤ mb a k
  have p (k) (hk:k∈range 8):0<zz a+mb a k/2 := by linarith [b k (mem_range.1 hk)]
  have I (k) (hk:k∈range 8):Integrable fun x=>mc a k*Real.exp (-(zz a+mb a k/2)*‖x-pos a‖)^2 := by
    have:=p k hk;/-> this : 0 < zz a + mb a k / 2 -/ fun_prop (disch:=first|assumption|positivity)
  have:=ptr F h
  --> this : Trial (px a)
  refine (integral_mono (by fun_prop) (integrable_finsetSum _ I) fun x=>?_).trans ?_
  --> x : Space  ⊢ px a x ^ 2 ≤ ∑ i ∈ range 8, mc a i * Real.exp (-(zz a + mb a i / 2) * ‖x - pos a‖) ^ 2
  · obtain ⟨j,hj,B⟩:=cover (norm_nonneg (x-pos a))
    --> j : ℕ;  hj : j < 800001;  B : Bin j (j + 1) ‖x - pos a‖
    have k:ch a ‖x-pos a‖^2≤∑k∈range 8,mc a k*Real.exp (-mb a k*‖x-pos a‖^1) := by
      linarith [F.2.2.2.2.2.1 j hj a h,wlo F B a,tlo B 1 8 (mc a) (mb a) b]
    simp only [px,mul_pow]
    --> ⊢ Real.exp (-zz a * ‖x - pos a‖) ^ 2 * cx a x ^ 2 ≤ …
    refine (mul_le_mul_of_nonneg_left k (sq_nonneg _)).trans_eq ?_
    --> ⊢ Real.exp (-zz a * ‖x - pos a‖) ^ 2 * ∑ k ∈ range 8, mc a k * Real.exp (-mb a k * ‖x - pos a‖ ^ 1) = …
    rw [mul_sum];refine sum_congr rfl fun k _=>?_
    --> k : ℕ;  x✝ : k ∈ range 8
    --> ⊢ Real.exp (-zz a * ‖x - pos a‖) ^ 2 * (mc a k * …) = mc a k * Real.exp (-(zz a + mb a k / 2) * ‖x - pos a‖) ^ 2
    rw [mul_left_comm];simp only [sq,←Real.exp_add];congr 2;/-> ⊢ -zz a * ‖x - pos a‖ + -zz a * ‖x - pos a‖ + -mb a k * ‖x - pos a‖ ^ 1 = -(zz a + mb a k / 2) * ‖x - pos a‖ + -(zz a + mb a k / 2) * ‖x - pos a‖ -/ ring
  --> ⊢ ∫ (x : Space), ∑ i ∈ range 8, mc a i * Real.exp (-(zz a + mb a i / 2) * ‖x - pos a‖) ^ 2 ≤ nm a
  · rw [integral_finsetSum _ I];/-> ⊢ ∑ i ∈ range 8, ∫ (a_1 : Space), mc a i * Real.exp (-(zz a + mb a i / 2) * ‖a_1 - pos a‖) ^ 2 ≤ nm a -/ exact sum_le_sum fun k hk=>by rw [integral_const_mul,iex (p k hk)]
noncomputable def den (u:Space→ℝ) (a:ℕ) (x:Space) := (∑k,(cx a x^2*pd (unit k) u x^2))/2-cx a x*lh a ‖x-pos a‖*u x^2+(-zz a/‖x-pos a‖)*(cx a x*u x)^2+ta a*(cx a x*u x)^2
lemma loca {u a} (hu:Test u) (h:a<6): 0≤(∫x,den u a x)+pw a*(∫x,px a x*u x)^2 := by
  obtain ⟨z,t0,t1,-⟩:=F.2.2.1 a h
  --> z : 0 < zz a;  t0 : 0 ≤ th a;  t1 : th a ≤ 1
  have c:=ctr F a;have l:=ltr F a
  --> c : Trial (cx a);  l : Trial fun x => lh a ‖x - pos a‖
  have T:Test fun x=>cx a x*u x := ⟨(csm a).mul hu.1,hu.2.mul_left⟩
  have g:=hydrogen_gap z (pos a) T
  --> g : (-zz a ^ 2 / 8 * ∫ (x : Space), (cx a x * u x) ^ 2) - 3 * zz a ^ 5 / (8 * Real.pi) * (∫ (x : Space), Real.exp (-zz a * ‖x - pos a‖) * (cx a x * u x)) ^ 2 ≤ form₁ (fun x => -zz a / ‖x - pos a‖) (fun x => cx a x * u x) fun x => cx a x * u x
  have b:=hydrogen_shells z (pos a) 0 T
  --> b : (bohrLevel (zz a) 0 * ∫ (x : Space), (cx a x * u x) ^ 2) - ∑ q ∈ hydrogenShells 0, (bohrLevel (zz a) 0 - bohrLevel (zz a) (q.2.2 + q.1)) * (∫ (x : Space), hydrogenState (zz a) q (x - pos a) * (cx a x * u x)) ^ 2 ≤ form₁ (fun x => -zz a / ‖x - pos a‖) (fun x => cx a x * u x) fun x => cx a x * u x
  rw [show hydrogenShells 0=∅ by simp [hydrogenShells],sum_empty,show bohrLevel (zz a) 0= -zz a^2/2 by simp [bohrLevel]] at b
  --> b : (-zz a ^ 2 / 2 * ∫ (x : Space), (cx a x * u x) ^ 2) - 0 ≤ …
  have s:∑k,∫x,cx a x*pd (unit k) (pd (unit k) (cx a)) x*u x^2=2*∫x,cx a x*lh a ‖x-pos a‖*u x^2 := by
    rw [←integral_finsetSum,←integral_const_mul]
    --> ⊢ ∫ (a_1 : Space), ∑ i, cx a a_1 * pd (unit i) (pd (unit i) (cx a)) a_1 * u a_1 ^ 2 = ∫ (a_1 : Space), 2 * (cx a a_1 * lh a ‖a_1 - pos a‖ * u a_1 ^ 2)
    · congr 1;ext x;rw [←sum_mul,←mul_sum,←lap,clap];/-> x : Space  ⊢ cx a x * (2 * lh a ‖x - pos a‖) * u x ^ 2 = 2 * (cx a x * lh a ‖x - pos a‖ * u x ^ 2) -/ ring
    --> ⊢ ∀ i ∈ univ, Integrable (fun x => cx a x * pd (unit i) (pd (unit i) (cx a)) x * u x ^ 2) volume
    · intro k _
      --> k : Fin 3;  a✝ : k ∈ univ
      --> ⊢ Integrable (fun x => cx a x * pd (unit k) (pd (unit k) (cx a)) x * u x ^ 2) volume
      have q:ContDiff ℝ (⊤:ℕ∞) (pd (unit k) (pd (unit k) (cx a))) := by simp only [Harmonic.smooth_pd,csm]
      exact Test.integrable_mul (by fun_prop (disch:=positivity)) ((csm a).mul q).continuous
  have e:∫x,den u a x=form₁ (fun x=> -zz a/‖x-pos a‖) (fun x=>cx a x*u x) (fun x=>cx a x*u x)+ta a*∫x,(cx a x*u x)^2 := by
    rw [form₁_self (by fun_prop) T.trial]
    --> ⊢ ∫ (x : Space), den u a x = ((∫ (x : Space), gradSq (fun x => cx a x * u x) x) / 2 + ∫ (x : Space), -zz a / ‖x - pos a‖ * (cx a x * u x) ^ 2) + …
    obtain ⟨L,hL⟩:∃L:Space→ℝ,∀x,lh a ‖x-pos a‖=L x := ⟨_,fun _=>rfl⟩
    simp only [den,gradSq,hL] at l s ⊢
    --> l : Trial fun x => L x;  s : … = 2 * ∫ (x : Space), cx a x * L x * u x ^ 2
    --> ⊢ ∫ (x : Space), (∑ k, cx a x ^ 2 * pd (unit k) u x ^ 2) / 2 - cx a x * L x * u x ^ 2 + … + ta a * (cx a x * u x) ^ 2 = ((∫ (x : Space), ∑ k, pd (unit k) (fun x => cx a x * u x) x ^ 2) / 2 + ∫ (x : Space), -zz a / ‖x - pos a‖ * (cx a x * u x) ^ 2) + …
    simp (disch:=fun_prop) only [integral_add,integral_sub,integral_div,integral_finsetSum,integral_const_mul]
    simp only [integral_pd_mul_sq (csm a) hu,sum_sub_distrib,s];ring
  rw [e];simp only [px,mul_assoc,pw,ta]
  --> ⊢ 0 ≤ ((form₁ (fun x => -zz a / ‖x - pos a‖) (fun x => cx a x * u x) fun x => cx a x * u x) + zz a ^ 2 * (4 - 3 * th a) / 8 * ∫ (x : Space), (cx a x * u x) ^ 2) + th a * (3 * zz a ^ 5 / (8 * Real.pi) * (∫ (x : Space), Real.exp (-zz a * ‖x - pos a‖) * (cx a x * u x)) ^ 2)
  linear_combination mul_le_mul_of_nonneg_left g t0+mul_le_mul_of_nonneg_left b (sub_nonneg.2 t1)
lemma oneb (u) (hu:Test u): -ee 0*∫y,u y^2≤form₁ vx u u+∑a∈range 6,pw a*(∫y,px a y*u y)^2 := by
  have I (a) (_:a∈range 6):Integrable (den u a) := by
    have c:=ctr F a;have l:=ltr F a
    --> c : Trial (cx a);  l : Trial fun x => lh a ‖x - pos a‖
    obtain ⟨L,hL⟩:∃L:Space→ℝ,∀x,lh a ‖x-pos a‖=L x := ⟨_,fun _=>rfl⟩
    unfold den;simp only [hL] at l ⊢;/-> l : Trial fun x => L x  ⊢ Integrable (fun x => (∑ k, cx a x ^ 2 * pd (unit k) u x ^ 2) / 2 - cx a x * L x * u x ^ 2 + -zz a / ‖x - pos a‖ * (cx a x * u x) ^ 2 + ta a * (cx a x * u x) ^ 2) volume -/ fun_prop
  have s:=sum_nonneg fun a (h:a∈range 6)=>loca F hu (mem_range.1 h)
  --> s : 0 ≤ ∑ i ∈ range 6, ((∫ (x : Space), den u i x) + pw i * (∫ (x : Space), px i x * u x) ^ 2)
  rw [sum_add_distrib,←integral_finsetSum _ I] at s
  --> s : 0 ≤ (∫ (a : Space), ∑ i ∈ range 6, den u i a) + ∑ x ∈ range 6, pw x * (∫ (x_1 : Space), px x x_1 * u x_1) ^ 2
  have v:=vw F
  --> v : Weight vx
  suffices ∫x,∑a∈range 6,den u a x≤form₁ vx u u+ee 0*∫y,u y^2 by linarith
  rw [form₁,←integral_const_mul,←integral_add (by fun_prop) (by fun_prop)]
  --> ⊢ … ≤ ∫ (a : Space), ∑ k, pd (unit k) u a * pd (unit k) u a / 2 + vx a * (u a * u a) + ee 0 * u a ^ 2
  refine integral_mono (integrable_finsetSum _ I) (by fun_prop) fun x=>?_
  --> x : Space
  --> ⊢ ∑ a ∈ range 6, den u a x ≤ ∑ k, pd (unit k) u x * pd (unit k) u x / 2 + vx x * (u x * u x) + ee 0 * u x ^ 2
  have a:=mul_le_mul_of_nonneg_right (everywhere F x 0 (by omega)) (sq_nonneg (u x))
  --> a : tg 0 * u x ^ 2 ≤ (∑ a ∈ range 6, ff 0 a ‖x - pos a‖) * u x ^ 2
  have b:=mul_le_mul_of_nonneg_right (everywhere F x 1 (by omega)) (show 0≤∑k,pd (unit k) u x^2 by positivity)
  --> b : tg 1 * ∑ k, pd (unit k) u x ^ 2 ≤ (∑ a ∈ range 6, ff 1 a ‖x - pos a‖) * ∑ k, pd (unit k) u x ^ 2
  simp only [tg,ff,uu,den,vx,cx,if_true,one_ne_zero,if_false,sum_range_succ,sum_range_zero,Fin.sum_univ_three] at a b ⊢
  --> b : -1 * (pd (unit 0) u x ^ 2 + pd (unit 1) u x ^ 2 + pd (unit 2) u x ^ 2) ≤ (0 + -ch 0 ‖x - pos 0‖ ^ 2 + -ch 1 ‖x - pos 1‖ ^ 2 + -ch 2 ‖x - pos 2‖ ^ 2 + -ch 3 ‖x - pos 3‖ ^ 2 + -ch 4 ‖x - pos 4‖ ^ 2 + -ch 5 ‖x - pos 5‖ ^ 2) * (pd (unit 0) u x ^ 2 + pd (unit 1) u x ^ 2 + pd (unit 2) u x ^ 2)
  --> ⊢ (long)
  linear_combination a+b/2
lemma ons (x:Config 12) {k} (h:k<6): (∑i,∑a∈range 6,rc a k*Real.exp (-(1/(ww k+vv a k))*‖x i-pos a‖^2))-(6*kc k+CC k*JJ k/2)≤∑i,∑j∈Iio i,kc k*Real.exp (-(1/(ww k+ww k))*‖x i-x j‖^2) := by
  obtain ⟨w,c,v⟩:=F.2.1 k h
  --> w : 0 < ww k;  c : 0 < CC k;  v : ∀ a < 6, 0 < vv a k
  have o:=(posKernel_cloud_overlap (X:=Space×{s:ℝ//0<s}) Prod.fst (s:=fun p=>p.2.1) fun p=>p.2.2).onsager (fun i=>(x i,⟨_,w⟩)) (univ:Finset (Fin 6)) (fun a=>qq a k) fun a=>(pos a,⟨_,v a a.2⟩)
  dsimp only at o
  --> o : ∑ i, (∑ a, qq (↑a) k * (Real.exp (-‖x i - pos ↑a‖ ^ 2 / (ww k + vv (↑a) k)) / √(ww k + vv (↑a) k) ^ 3) - Real.exp (-‖x i - x i‖ ^ 2 / (ww k + ww k)) / √(ww k + ww k) ^ 3 / 2) - (∑ a, ∑ b, qq (↑a) k * (Real.exp (-‖pos ↑a - pos ↑b‖ ^ 2 / (vv (↑a) k + vv (↑b) k)) / √(vv (↑a) k + vv (↑b) k) ^ 3) * qq (↑b) k) / 2 ≤ ∑ i, ∑ j < i, Real.exp (-‖x i - x j‖ ^ 2 / (ww k + ww k)) / √(ww k + ww k) ^ 3
  refine le_trans (le_of_eq ?_) ((mul_le_mul_of_nonneg_left o c.le).trans_eq ?_)
  --> ⊢ … = CC k * (∑ i, (∑ a, qq (↑a) k * (Real.exp (-‖x i - pos ↑a‖ ^ 2 / (ww k + vv (↑a) k)) / √(ww k + vv (↑a) k) ^ 3) - Real.exp (-‖x i - x i‖ ^ 2 / (ww k + ww k)) / √(ww k + ww k) ^ 3 / 2) - (∑ a, ∑ b, qq (↑a) k * (Real.exp (-‖pos ↑a - pos ↑b‖ ^ 2 / (vv (↑a) k + vv (↑b) k)) / √(vv (↑a) k + vv (↑b) k) ^ 3) * qq (↑b) k) / 2)
  · rw [sum_sub_distrib,sub_sub,mul_sub,mul_add];congr 1
    --> ⊢ … = CC k * ∑ x_1, ∑ a, qq (↑a) k * (Real.exp (-‖x x_1 - pos ↑a‖ ^ 2 / (ww k + vv (↑a) k)) / √(ww k + vv (↑a) k) ^ 3)
    · simp only [mul_sum,Finset.sum_range,rc];refine sum_congr rfl fun _ _=>sum_congr rfl fun _ _=>?_
      --> x✝³ : Fin 12;  x✝² : x✝³ ∈ univ;  x✝¹ : Fin 6;  x✝ : x✝¹ ∈ univ
      --> ⊢ CC k * qq (↑x✝¹) k / √(ww k + vv (↑x✝¹) k) ^ 3 * Real.exp (-(1 / (ww k + vv (↑x✝¹) k)) * ‖x x✝³ - pos ↑x✝¹‖ ^ 2) = CC k * (qq (↑x✝¹) k * (Real.exp (-‖x x✝³ - pos ↑x✝¹‖ ^ 2 / (ww k + vv (↑x✝¹) k)) / √(ww k + vv (↑x✝¹) k) ^ 3))
      rw [neg_mul,one_div_mul_eq_div,neg_div];/-> ⊢ … * Real.exp (-(‖x x✝³ - pos ↑x✝¹‖ ^ 2 / (ww k + vv (↑x✝¹) k))) = CC k * (qq (↑x✝¹) k * (Real.exp (-(‖x x✝³ - pos ↑x✝¹‖ ^ 2 / (ww k + vv (↑x✝¹) k))) / √(ww k + vv (↑x✝¹) k) ^ 3)) -/ ring
    --> ⊢ 6 * kc k + CC k * JJ k / 2 = CC k * ∑ x_1, Real.exp (-‖x x_1 - x x_1‖ ^ 2 / (ww k + ww k)) / √(ww k + ww k) ^ 3 / 2 + CC k * (… / 2)
    congr 1
    --> ⊢ 6 * kc k = CC k * ∑ x_1, Real.exp (-‖x x_1 - x x_1‖ ^ 2 / (ww k + ww k)) / √(ww k + ww k) ^ 3 / 2
    · simp [kc];/-> ⊢ 6 * (CC k / √(ww k + ww k) ^ 3) = CC k * (12 * ((√(ww k + ww k) ^ 3)⁻¹ / 2)) -/ ring
    --> ⊢ CC k * JJ k / 2 = …
    · rw [mul_div_assoc];congr 2;/-> ⊢ JJ k = ∑ a, … -/ simp [JJ,Finset.sum_range,nsq,pos,Fin.sum_univ_three]
  --> ⊢ CC k * ∑ i, ∑ j < i, Real.exp (-‖x i - x j‖ ^ 2 / (ww k + ww k)) / √(ww k + ww k) ^ 3 = …
  · simp only [mul_sum,kc];refine sum_congr rfl fun _ _=>sum_congr rfl fun _ _=>?_
    --> x✝³ : Fin 12;  x✝² : x✝³ ∈ univ;  x✝¹ : Fin 12;  x✝ : x✝¹ ∈ Iio x✝³
    --> ⊢ CC k * (Real.exp (-‖x x✝³ - x x✝¹‖ ^ 2 / (ww k + ww k)) / √(ww k + ww k) ^ 3) = CC k / √(ww k + ww k) ^ 3 * Real.exp (-(1 / (ww k + ww k)) * ‖x x✝³ - x x✝¹‖ ^ 2)
    rw [neg_mul,one_div_mul_eq_div,neg_div];/-> ⊢ CC k * (Real.exp (-(‖x x✝³ - x x✝¹‖ ^ 2 / (ww k + ww k))) / √(ww k + ww k) ^ 3) = CC k / √(ww k + ww k) ^ 3 * Real.exp (-(‖x x✝³ - x x✝¹‖ ^ 2 / (ww k + ww k))) -/ ring
lemma lower : LB≤quantity := by
  have R:=regular_molecule 12 6 nuclei
  --> R : Regular (molecule 12 6 nuclei)
  refine R.le_groundEnergy_iff.2 fun ψ T P=>?_
  --> ψ : (Fin 12 → Space) → ℝ;  T : Test ψ;  P : (molecule 12 6 nuclei).Allowed ψ
  --> ⊢ LB * ∫ (x : Fin 12 → Space), ψ x ^ 2 ≤ (molecule 12 6 nuclei).energy ψ
  have v:=vw F
  --> v : Weight vx
  have w (a) (h:a∈range 6):0≤pw a := by obtain ⟨z,t,-⟩:=F.2.2.1 a (mem_range.1 h);unfold pw;/-> z : 0 < zz a;  t : 0 ≤ th a  ⊢ 0 ≤ th a * (3 * zz a ^ 5 / (8 * Real.pi)) -/ positivity
  have f s:=filling_squares (up:=6) s (by omega) P T v (fun a h=>(ptr F (mem_range.1 h)).rapid) w (oneb F)
  --> f : ∀ (s : ℕ), (↑(spinCount 12 6 s) * -ee 0 - ∑ a ∈ range 6, pw a * ∫ (y : Space), px a y ^ 2) * ∫ (x : Config 12), ψ x ^ 2 ≤ ∑ i with spin 6 i = s, ((∫ (x : Config 12), gradSqOf i ψ x) / 2 + ∫ (x : Config 12), vx (x i) * ψ x ^ 2)
  have s:=add_spins (f 0) (f 1)
  --> s : ((↑(spinCount 12 6 0) * -ee 0 - ∑ a ∈ range 6, pw a * ∫ (y : Space), px a y ^ 2) * ∫ (x : Config 12), ψ x ^ 2) + (↑(spinCount 12 6 1) * -ee 0 - ∑ a ∈ range 6, pw a * ∫ (y : Space), px a y ^ 2) * ∫ (x : Config 12), ψ x ^ 2 ≤ ∑ i, ((∫ (x : Config 12), gradSqOf i ψ x) / 2 + ∫ (x : Config 12), vx (x i) * ψ x ^ 2)
  have n:=mul_le_mul_of_nonneg_right (sum_le_sum fun a h=>mul_le_mul_of_nonneg_left (pn F (mem_range.1 h)) (w a h)) (show 0≤∫x,ψ x^2 by positivity)
  --> n : (∑ i ∈ range 6, pw i * ∫ (x : Space), px i x ^ 2) * ∫ (x : Fin 12 → Space), ψ x ^ 2 ≤ (∑ i ∈ range 6, pw i * nm i) * ∫ (x : Fin 12 → Space), ψ x ^ 2
  have W:=R.weight
  --> W : Weight (molecule 12 6 nuclei).potential
  have p:∫x,((∑i,vx (x i)*ψ x^2)+(NR-∑k∈range 6,(6*kc k+CC k*JJ k/2))*ψ x^2)≤∫x,(molecule 12 6 nuclei).potential x*ψ x^2 := by
    refine integral_mono_ae (by fun_prop) (by fun_prop) ?_
    --> ⊢ (fun x => …) ≤ᵐ[volume] fun x => …
    filter_upwards [ae_distinct] with x hx
    --> x : Fin 12 → Space;  hx : ∀ (i j : Fin 12), i ≠ j → x i ≠ x j
    --> ⊢ ∑ i, vx (x i) * ψ x ^ 2 + (NR - ∑ k ∈ range 6, (6 * kc k + CC k * JJ k / 2)) * ψ x ^ 2 ≤ (molecule 12 6 nuclei).potential x * ψ x ^ 2
    rw [←sum_mul,←add_mul];refine mul_le_mul_of_nonneg_right ?_ (sq_nonneg _)
    --> ⊢ ∑ i, vx (x i) + (NR - ∑ k ∈ range 6, (6 * kc k + CC k * JJ k / 2)) ≤ (molecule 12 6 nuclei).potential x
    have a:=sum_le_sum fun k (h:k∈range 6)=>ons F x (mem_range.1 h)
    --> a : ∑ i ∈ range 6, (∑ i_1, ∑ a ∈ range 6, rc a i * Real.exp (-(1 / (ww i + vv a i)) * ‖x i_1 - pos a‖ ^ 2) - (6 * kc i + CC i * JJ i / 2)) ≤ ∑ i ∈ range 6, ∑ i_1, ∑ j < i_1, kc i * Real.exp (-(1 / (ww i + ww i)) * ‖x i_1 - x j‖ ^ 2)
    have b:=a.trans (show _≤∑i,∑j∈Iio i,1/‖x i-x j‖ by
      rw [sum_comm];refine sum_le_sum fun i _=>?_
      --> i : Fin 12;  x✝ : i ∈ univ
      --> ⊢ ∑ x_1 ∈ range 6, ∑ j < i, kc x_1 * Real.exp (-(1 / (ww x_1 + ww x_1)) * ‖x i - x j‖ ^ 2) ≤ ∑ j < i, 1 / ‖x i - x j‖
      rw [sum_comm];/-> ⊢ ∑ y < i, ∑ x_1 ∈ range 6, kc x_1 * Real.exp (-(1 / (ww x_1 + ww x_1)) * ‖x i - x y‖ ^ 2) ≤ ∑ j < i, 1 / ‖x i - x j‖ -/ exact sum_le_sum fun j h=>ker F (norm_pos_iff.2 (sub_ne_zero.2 (hx i j (mem_Iio.1 h).ne'))))
    --> b : ∑ i ∈ range 6, (∑ i_1, ∑ a ∈ range 6, rc a i * Real.exp (-(1 / (ww i + vv a i)) * ‖x i_1 - pos a‖ ^ 2) - (6 * kc i + CC i * JJ i / 2)) ≤ ∑ i, ∑ j < i, 1 / ‖x i - x j‖
    rw [sum_sub_distrib,sum_comm,sum_congr rfl fun i _=>sum_comm] at b
    --> b : ∑ i, ∑ y ∈ range 6, ∑ x_1 ∈ range 6, rc y x_1 * Real.exp (-(1 / (ww x_1 + vv y x_1)) * ‖x i - pos y‖ ^ 2) - ∑ x ∈ range 6, (6 * kc x + CC x * JJ x / 2) ≤ ∑ i, ∑ j < i, 1 / ‖x i - x j‖
    simp only [molecule,nrep];simp only [coulomb,nuc,sum_nucleiOf,vx,rf,sum_sub_distrib,pos] at b ⊢
    --> b : ∑ i, ∑ y ∈ range 6, ∑ x_1 ∈ range 6, rc y x_1 * Real.exp (-(1 / (ww x_1 + vv y x_1)) * ‖x i - !₂[XX y 0, XX y 1, XX y 2]‖ ^ 2) - … ≤ ∑ i, ∑ j < i, 1 / ‖x i - x j‖
    --> ⊢ ∑ x_1, ∑ x_2 ∈ range 6, ∑ k ∈ range 6, rc x_2 k * Real.exp (-(1 / (ww k + vv x_2 k)) * ‖x x_1 - !₂[XX x_2 0, XX x_2 1, XX x_2 2]‖ ^ 2) - ∑ x_1, ∑ x_2 ∈ range 6, ZZ x_2 / ‖x x_1 - !₂[XX x_2 0, XX x_2 1, XX x_2 2]‖ + … ≤ ∑ x_1, ∑ j < x_1, 1 / ‖x x_1 - x j‖ - ∑ x_1, ∑ x_2 ∈ range 6, ZZ x_2 / ‖x x_1 - !₂[XX x_2 0, XX x_2 1, XX x_2 2]‖ + NR
    linarith
  rw [integral_add (by fun_prop) (by fun_prop),integral_finsetSum _ (fun _ _=>by fun_prop),integral_const_mul] at p
  --> p : (∑ i, ∫ (a : Fin 12 → Space), vx (a i) * ψ a ^ 2) + … * ∫ (a : Fin 12 → Space), ψ a ^ 2 ≤ …
  rw [energy_eq W T.trial]
  --> ⊢ … ≤ ∑ i, (∫ (x : Config 12), gradSqOf i ψ x) / (2 * (molecule 12 6 nuclei).mass i) + ∫ (x : Fin 12 → Space), (molecule 12 6 nuclei).potential x * ψ x ^ 2
  simp only [show ∀i,(molecule 12 6 nuclei).mass i=1 from fun _=>rfl,mul_one,LB]
  --> ⊢ (NR - 12 * ee 0 - 2 * ∑ a ∈ range 6, pw a * nm a - ∑ k ∈ range 6, (6 * kc k + CC k * JJ k / 2)) * ∫ (x : Fin 12 → Space), ψ x ^ 2 ≤ ∑ x, (∫ (x_1 : Config 12), gradSqOf x ψ x_1) / 2 + …
  rw [sum_add_distrib,show spinCount 12 6 0=6 from rfl,show spinCount 12 6 1=6 from rfl] at s
  --> s : ((↑6 * -ee 0 - …) * ∫ (x : Config 12), ψ x ^ 2) + (↑6 * -ee 0 - …) * ∫ (x : Config 12), ψ x ^ 2 ≤ ∑ x, (∫ (x_1 : Config 12), gradSqOf x ψ x_1) / 2 + ∑ x, ∫ (x_1 : Config 12), vx (x_1 x) * ψ x_1 ^ 2
  push_cast at s
  --> s : ((6 * -ee 0 - …) * ∫ (x : Config 12), ψ x ^ 2) + (6 * -ee 0 - …) * ∫ (x : Config 12), ψ x ^ 2 ≤ …
  linarith
end
end

-- Module U
def U.Facts : Prop :=
  (∀ «p» : ℕ, «p» < (72 : ℕ) → ((0 : ℝ) < (Numerics.«ba» «p»))) ∧
  (∀ «i» : ℕ, «i» < (6 : ℕ) → ((0 : ℝ) < (Numerics.«oW» «i» «i»))) ∧
  True
section
section
open QM Numerics Finset
noncomputable def bas (p:ℕ) := gto (ba p) !₂[bY p 0,bY p 1,bY p 2] 0
lemma upper (F:U.Facts): quantity≤UB := by
  have T (p) (h:p<72):Trial (bas p) := by have:=F.1 p h;unfold bas;/-> this : 0 < ba p  ⊢ Trial (gto (ba p) !₂[bY p 0, bY p 1, bY p 2] 0) -/ fun_prop (disch:=assumption)
  have P {p q} (h:p∈range 72) (g:q∈range 72):=add_pos (F.1 p (mem_range.1 h)) (F.1 q (mem_range.1 g))
  --> P : ∀ {p q : ℕ}, p ∈ range 72 → q ∈ range 72 → 0 < ba p + ba q
  have O:Orbitals 6 (combine 72 bas oU) := orbitals_of_gramSchmidt T oS bC oW
    (fun p h q g=>by unfold bas;rw [gto_overlap (add_pos (F.1 p h) (F.1 q g)),Fin.prod_univ_three];/-> p : ℕ;  h : p < 72;  q : ℕ;  g : q < 72  ⊢ qm_overlap (ba p) (!₂[bY p 0, bY p 1, bY p 2].ofLp 0) (0 0) (ba q) (!₂[bY q 0, bY q 1, bY q 2].ofLp 0) (0 0) * qm_overlap (ba p) (!₂[bY p 0, bY p 1, bY p 2].ofLp 1) (0 1) (ba q) (!₂[bY q 0, bY q 1, bY q 2].ofLp 1) (0 1) * qm_overlap (ba p) (!₂[bY p 0, bY p 1, bY p 2].ofLp 2) (0 2) (ba q) (!₂[bY q 0, bY q 1, bY q 2].ofLp 2) (0 2) = oS p q -/ rfl)
    (fun j _ i _=>by rw [oW];try simp only [Finset.sum_range]) (fun i p=>by rw [oU];try simp only [Finset.sum_range]) F.2.1
  obtain ⟨t,p,n⟩:=occupy_spec (N:=12) O O rfl
  --> t : Trial (occupy 12 6 (combine 72 bas oU) (combine 72 bas oU))
  --> p : Pauli 6 (occupy 12 6 (combine 72 bas oU) (combine 72 bas oU))
  --> n : ∫ (x : Config 12), occupy 12 6 (combine 72 bas oU) (combine 72 bas oU) x ^ 2 = 1
  refine (regular_molecule 12 6 nuclei).groundEnergy_le ((smoothable_pauli 6).admits t p) (by rw [n];norm_num) ?_
  --> ⊢ (molecule 12 6 nuclei).energy (occupy 12 6 (combine 72 bas oU) (combine 72 bas oU)) ≤ UB * ∫ (x : Config 12), occupy 12 6 (combine 72 bas oU) (combine 72 bas oU) x ^ 2
  rw [n,mul_one,←form_self,(elements_molecule 12 6 nuclei).density T (P:=oD) (Q:=oD) O O rfl (fun _ _=>rfl) (fun _ _=>rfl),nrep,UB]
  refine le_of_eq (congrArg₂ _ (congrArg _ ?_) (congrArg (·/(2:ℝ)) ?_))
  --> ⊢ ∑ p ∈ range 72, ∑ q ∈ range 72, (oD p q + oD p q) * form₁ (fun y => -(List.map (fun n => n.1 / ‖y - n.2‖) nuclei).sum) (bas p) (bas q) = ∑ p ∈ range 72, ∑ q ∈ range 72, (oD p q + oD p q) * oH p q
  · refine sum_congr rfl fun p h=>sum_congr rfl fun q g=>congrArg _ ?_
    --> p : ℕ;  h : p ∈ range 72;  q : ℕ;  g : q ∈ range 72
    --> ⊢ form₁ (fun y => -(List.map (fun n => n.1 / ‖y - n.2‖) nuclei).sum) (bas p) (bas q) = oH p q
    have a:=T p (mem_range.1 h);have b:=T q (mem_range.1 g)
    --> a : Trial (bas p);  b : Trial (bas q)
    have v (a):∫x,ZZ a/‖x-pos a‖*(bas p x*bas q x)=ZZ a*oV p q a := by
      simp only [div_eq_mul_one_div (ZZ a),mul_assoc,integral_const_mul,bas]
      --> ⊢ ZZ a * ∫ (a_1 : Space), 1 / ‖a_1 - pos a‖ * (gto (ba p) !₂[bY p 0, bY p 1, bY p 2] 0 a_1 * gto (ba q) !₂[bY q 0, bY q 1, bY q 2] 0 a_1) = ZZ a * oV p q a
      rw [gto_coulomb (P h g)]
      --> ⊢ ZZ a * (2 * Real.pi / (ba p + ba q) * hermiteSum (ba p) !₂[bY p 0, bY p 1, bY p 2] 0 (ba q) !₂[bY q 0, bY q 1, bY q 2] 0 fun t => hermiteCoulomb 0 (ba p + ba q) t (productCentre (ba p) !₂[bY p 0, bY p 1, bY p 2] (ba q) !₂[bY q 0, bY q 1, bY q 2] - pos a)) = ZZ a * oV p q a
      simp [hermiteSum,hermiteCoulomb_zero,oV,oK,oP,productCentre,pos,sum_range_succ,mul_assoc]
    simp only [nuc,sum_nucleiOf]
    --> ⊢ form₁ (fun y => -∑ x ∈ range 6, ZZ x / ‖y - !₂[XX x 0, XX x 1, XX x 2]‖) (bas p) (bas q) = oH p q
    rw [form₁_eq (by fun_prop) a b]
    --> ⊢ ∑ k, (∫ (x : Space), pd (unit k) (bas p) x * pd (unit k) (bas q) x) / 2 + ∫ (x : Space), (-∑ x_1 ∈ range 6, ZZ x_1 / ‖x - !₂[XX x_1 0, XX x_1 1, XX x_1 2]‖) * (bas p x * bas q x) = oH p q
    simp only [neg_mul,sum_mul,integral_neg]
    --> ⊢ … + -∫ (a : Space), ∑ i ∈ range 6, ZZ i / ‖a - !₂[XX i 0, XX i 1, XX i 2]‖ * (bas p a * bas q a) = oH p q
    rw [integral_finsetSum _ (fun _ _=>by fun_prop)]
    --> ⊢ … + -∑ i ∈ range 6, ∫ (a : Space), … = oH p q
    unfold pos at v;simp only [v]
    --> v : ∀ (a : ℕ), ∫ (x : Space), ZZ a / ‖x - !₂[XX a 0, XX a 1, XX a 2]‖ * (bas p x * bas q x) = ZZ a * oV p q a
    --> ⊢ … + -∑ x ∈ range 6, ZZ x * oV p q x = oH p q
    simp only [bas,gto_slopes (P h g),Fin.sum_univ_three,Fin.prod_univ_three]
    simp [oH,sub_eq_add_neg]
  --> ⊢ ∑ p ∈ range 72, ∑ q ∈ range 72, ∑ r ∈ range 72, ∑ s ∈ range 72, ((oD p q + oD p q) * (oD r s + oD r s) - oD p s * oD q r - oD p s * oD q r) * ∫ (y : Space) (z : Space), (bas p * bas q) y * (bas r * bas s) z / ‖y - z‖ = ∑ p ∈ range 72, ∑ q ∈ range 72, ∑ r ∈ range 72, ∑ s ∈ range 72, ((oD p q + oD p q) * (oD r s + oD r s) - oD p s * oD q r - oD p s * oD q r) * oG p q r s
  · refine sum_congr rfl fun p h=>sum_congr rfl fun q g=>sum_congr rfl fun r i=>sum_congr rfl fun s j=>congrArg _ ?_
    --> p : ℕ;  h : p ∈ range 72;  q : ℕ;  g : q ∈ range 72;  r : ℕ;  i : r ∈ range 72;  s : ℕ
    --> j : s ∈ range 72
    --> ⊢ ∫ (y : Space) (z : Space), (bas p * bas q) y * (bas r * bas s) z / ‖y - z‖ = oG p q r s
    simp only [Pi.mul_apply,bas]
    --> ⊢ ∫ (y : Space) (z : Space), gto (ba p) !₂[bY p 0, bY p 1, bY p 2] 0 y * gto (ba q) !₂[bY q 0, bY q 1, bY q 2] 0 y * (gto (ba r) !₂[bY r 0, bY r 1, bY r 2] 0 z * gto (ba s) !₂[bY s 0, bY s 1, bY s 2] 0 z) / ‖y - z‖ = oG p q r s
    rw [gto_repulsion (P h g) (P i j)]
    simp [hermiteSum,hermiteCoulomb_zero,oG,oK,oP,productCentre,sum_range_succ,mul_assoc]
end
end

-- Module Main
def Main.Facts : Prop :=
  (((-(36.2649 : ℝ)) ≤ Numerics.«LB») ∧ (Numerics.«UB» < (-(24.4001 : ℝ)))) ∧
  True
theorem Facts.B (h : _root_.Facts) : B.Facts := …  -- left out, as it's much like another proof
theorem Facts.U (h : _root_.Facts) : U.Facts :=
  ⟨h.2.2.2.2.2.2.2.2.2.1, h.2.2.2.2.2.2.2.2.2.2.1, trivial⟩
theorem Facts.Main (h : _root_.Facts) : Main.Facts :=
  ⟨h.2.2.2.2.2.2.2.2.2.2.2.1, trivial⟩
section
theorem main : Facts → Claim (-36.2649) ∧ ¬Claim (-24.4001) :=
  fun h=>⟨le_trans h.Main.1.1 (lower h.B),not_le.2 ((upper h.U).trans_lt h.Main.1.2)⟩
end
```
